# Energy of the cluster He₂BH⁺: bounds proved in Lean

## Problem

I want rigorous lower and upper bounds on the ground-state energy of the cluster He₂BH⁺, in hartree. It has 9 electrons, whose total spin is free. The Hamiltonian is the nonrelativistic Coulomb one, with fixed point nuclei, and the energy includes their repulsion. The Lean file below gives their positions in bohr.

## Result

The exact value is between -38.0338 and -30.5418. The bounds differ by 20% of the size of the lower one.

## The claim in Lean 4

```lean
import Mathlib

open MeasureTheory

abbrev Space := EuclideanSpace ℝ (Fin 3)

/-- `N` quantum particles: their masses, their potential energy, and a condition on their wave function. -/
structure Particles (N : ℕ) where
  mass : Fin N → ℝ
  potential : (Fin N → Space) → ℝ
  Allowed : ((Fin N → Space) → ℝ) → Prop

def Particles.IsState {N : ℕ} (S : Particles N) (ψ : (Fin N → Space) → ℝ) : Prop :=
  ContDiff ℝ (⊤ : ℕ∞) ψ ∧ HasCompactSupport ψ ∧ S.Allowed ψ ∧ ∫ x, ψ x ^ 2 = 1

noncomputable def kinetic {N : ℕ} (mass : Fin N → ℝ) (ψ : (Fin N → Space) → ℝ)
    (x : Fin N → Space) : ℝ :=
  ∑ i, ∑ k, fderiv ℝ ψ x (Pi.single i (EuclideanSpace.single k 1)) ^ 2 / (2 * mass i)

noncomputable def Particles.energy {N : ℕ} (S : Particles N) (ψ : (Fin N → Space) → ℝ) : ℝ :=
  ∫ x, (kinetic S.mass ψ x + S.potential x * ψ x ^ 2)

noncomputable def Particles.groundEnergy {N : ℕ} (S : Particles N) : ℝ :=
  sInf (S.energy '' {ψ | S.IsState ψ})

/-- The Pauli principle for electrons, of which the first `up` have spin up and the rest spin down. -/
def Pauli {N : ℕ} (up : ℕ) (ψ : (Fin N → Space) → ℝ) : Prop :=
  ∀ i j : Fin N, i ≠ j → (i.val < up ↔ j.val < up) → ∀ x, ψ (x ∘ Equiv.swap i j) = -ψ x

/-- The Coulomb energy of electrons at `x`, among nuclei given as (charge, position). -/
noncomputable def coulomb {N : ℕ} (nuclei : List (ℝ × Space)) (x : Fin N → Space) : ℝ :=
  ∑ i, ((∑ j ∈ Finset.Iio i, 1 / ‖x i - x j‖) - (nuclei.map fun n => n.1 / ‖x i - n.2‖).sum)

/-- The Coulomb repulsion of the nuclei, with each pair counted once. -/
noncomputable def nuclearRepulsion : List (ℝ × Space) → ℝ
  | [] => 0
  | n :: rest => (rest.map fun m => n.1 * m.1 / ‖n.2 - m.2‖).sum + nuclearRepulsion rest

/-- `N` electrons, `up` of them with spin up, among fixed nuclei. -/
noncomputable def molecule (N up : ℕ) (nuclei : List (ℝ × Space)) : Particles N where
  mass _ := 1
  potential x := coulomb nuclei x + nuclearRepulsion nuclei
  Allowed := Pauli up

/-- The same particles, with a further condition on their wave function. -/
def Particles.restrict {N : ℕ} (S : Particles N) (P : ((Fin N → Space) → ℝ) → Prop) : Particles N :=
  { S with Allowed := fun ψ => S.Allowed ψ ∧ P ψ }

/-- The same particles, with `V` added to their potential energy. -/
def Particles.perturb {N : ℕ} (S : Particles N) (V : (Fin N → Space) → ℝ) : Particles N :=
  { S with potential := fun x => S.potential x + V x }

/-- The energy levels, by the min-max principle. They are counted from 0, with multiplicity. -/
noncomputable def Particles.level {N : ℕ} (S : Particles N) (k : ℕ) : ℝ :=
  sInf {E | ∃ ψ : Fin (k + 1) → (Fin N → Space) → ℝ, ∀ c : Fin (k + 1) → ℝ, ∑ a, c a ^ 2 = 1 →
    S.IsState (∑ a, c a • ψ a) ∧ S.energy (∑ a, c a • ψ a) ≤ E}

noncomputable def mean {N : ℕ} (f ψ : (Fin N → Space) → ℝ) : ℝ :=
  ∫ x, f x * ψ x ^ 2

/-- The value of `A` in the ground state, or its least value if there are several: the lower limit of
`A ψ` as the energy of `ψ` tends to the lowest. -/
noncomputable def Particles.groundValue {N : ℕ} (S : Particles N) (A : ((Fin N → Space) → ℝ) → ℝ) : ℝ :=
  sSup {a | ∃ ε > 0, ∀ ψ, S.IsState ψ → S.energy ψ ≤ S.groundEnergy + ε → a ≤ A ψ}

noncomputable def nuclei : List (ℝ × Space) :=
  [(5, !₂[0.412, -1.495, 0]), (1, !₂[-1.817, -2.013, 0]), (2, !₂[-0.061, 2.372, 2.634]),
   (2, !₂[-0.061, 2.372, -2.634])]

noncomputable def quantity : ℝ :=
  (molecule 9 5 nuclei).groundEnergy

def Claim (bound : ℝ) : Prop :=
  bound ≤ quantity
```

## Numerical facts

These assertions were checked in ball arithmetic. The proof assumes them, as the proposition `Facts` about exact real numbers, with their definitions in the namespace `Numerics`. A body of `...` stands for an array in the certificate.

```python
# Left out here: 94 repetitive lines, which define qm_gauss_derivative, qm_gauss_coefficient, qm_boys_down, qm_hermite_coulomb, qm_expansion, qm_product, qm_overlap, qm_slopes, qm_triple, qm_exp_moment, qm_exp_tail, qm_exp_between and more.

@table(63,63)
def oS(p: Nat, q: Nat) -> Real:
    return prod(qm_overlap(ba(p),bx(p,k),0,ba(q),bx(q,k),0) for k in range(3))
@table(63,63,3)
def oK(p: Nat, q: Nat, k: Nat) -> Real:
    return qm_product(ba(p),bx(p,k),0,ba(q),bx(q,k),0,0)
@table(63,63,3)
def oP(p: Nat, q: Nat, k: Nat) -> Real:
    return (ba(p)*bx(p,k)+ba(q)*bx(q,k))/(ba(p)+ba(q))
def oH(p: Nat, q: Nat) -> Real:
    return sum(prod(qm_slopes(ba(p),bx(p,j),0,ba(q),bx(q,j),0) if j==k else qm_overlap(ba(p),bx(p,j),0,ba(q),bx(q,j),0) for j in range(3))/2 for k in range(3))-sum(nZ(a)*(2*pi/(ba(p)+ba(q))*(oK(p,q,0)*(oK(p,q,1)*(oK(p,q,2)*qm_hermite_coulomb(ba(p)+ba(q),0,0,0,oP(p,q,0)-nX(a,0),oP(p,q,1)-nX(a,1),oP(p,q,2)-nX(a,2)))))) for a in range(4))
def oG(p: Nat, q: Nat, r: Nat, s: Nat) -> Real:
    a=ba(p)+ba(q)
    b=ba(r)+ba(s)
    return 2*pi**2*sqrt(pi/(a+b))/(a*b)*(oK(p,q,0)*(oK(p,q,1)*(oK(p,q,2)*(oK(r,s,0)*(oK(r,s,1)*(oK(r,s,2)*qm_hermite_coulomb(a*b/(a+b),0,0,0,oP(p,q,0)-oP(r,s,0),oP(p,q,1)-oP(r,s,1),oP(p,q,2)-oP(r,s,2))))))))
@table(5,5)
def oW0(i: Nat, j: Nat) -> Real:
    return sum(co(0,j,p)*sum(oS(p,q)*co(0,i,q) for q in range(63)) for p in range(63))-sum(oW0(k,j)*oW0(k,i)/oW0(k,k) for k in range(i))
@table(5,63)
def oU0(i: Nat, p: Nat) -> Real:
    return (co(0,i,p)-sum(oW0(k,i)/sqrt(oW0(k,k))*oU0(k,p) for k in range(i)))/sqrt(oW0(i,i))
@table(63,63)
def oD0(p: Nat, q: Nat) -> Real:
    return sum(oU0(i,p)*oU0(i,q) for i in range(5))
assert all(0<oW0(i,i) for i in range(5))
@table(5,5)
def oW1(i: Nat, j: Nat) -> Real:
    return sum(co(1,j,p)*sum(oS(p,q)*co(1,i,q) for q in range(63)) for p in range(63))-sum(oW1(k,j)*oW1(k,i)/oW1(k,k) for k in range(i))
@table(5,63)
def oU1(i: Nat, p: Nat) -> Real:
    return (co(1,i,p)-sum(oW1(k,i)/sqrt(oW1(k,k))*oU1(k,p) for k in range(i)))/sqrt(oW1(i,i))
@table(63,63)
def oD1(p: Nat, q: Nat) -> Real:
    return sum(oU1(i,p)*oU1(i,q) for i in range(4))
assert all(0<oW1(i,i) for i in range(4))
enn=sum(sum(nZ(a)*nZ(b)/sqrt(sum((nX(a,k)-nX(b,k))**2 for k in range(3))) for b in range(a)) for a in range(4))
assert all(0<ba(i) for i in range(63))
assert show(enn+sum((oD0(p,q)+oD1(p,q))*oH(p,q) for p in range(63) for q in range(63))+sum(((oD0(p,q)+oD1(p,q))*(oD0(r,s)+oD1(r,s))-oD0(p,s)*oD0(q,r)-oD1(p,s)*oD1(q,r))*oG(p,q,r,s) for p in range(63) for q in range(63) for r in range(63) for s in range(63))/2) < -30.5418

def pa(i: Nat) -> Real: ...
def pc(i: Nat) -> Real: ...
def tt(i: Nat) -> Real: ...
def wb(i: Nat) -> Real: ...
def cl(i: Nat, k: Nat) -> Real: ...
def ee(j: Nat, r: Real) -> Real:
    return pc(j)*exp(-pa(j)*r)
def ss(r: Real) -> Real:
    return sin(0.5008*min(r,3.1094))**2
def im(r: Real) -> Real:
    return 0.5008**2/2*min(1,max(0,1+1000*(3.1094-r)))
def mm(r: Real) -> Real:
    return 1.681*exp(-1.644*r)
def zz(a: Nat) -> Real:
    return 5.002 if a==0 else 0
def ta(a: Nat, j: Nat) -> Real:
    return -(pa(j)**2/2) if a==4 else pa(j) if j//3==a else 0

rho=-1.489
@table(5,12)
def tb(a: Nat, j: Nat) -> Real:
    return ta(a,j)
spi=sqrt(pi)
def cw(w: Real, j: Nat, r: Real) -> Real:
    return cl(j,3)*(erf(1/sqrt(w+cl(j,4))*r)/r)
def low(x: Real, y: Real, z: Real, d: Real) -> Real:
    @table(4)
    def r(a: Nat) -> Real:
        return sqrt((x-nX(a,0))**2+(y-nX(a,1))**2+(z-nX(a,2))**2)
    @table(12)
    def el(j: Nat) -> Real:
        return ee(j,r(j//3)+d)
    @table(12)
    def ed(j: Nat) -> Real:
        return ee(j,r(j//3)-d)-el(j)
    ph=1+sum(el(j) for j in range(12))
    def rat(a: Nat) -> Real:
        p=sum(el(j)*tb(a,j) for j in range(12))/ph
        return p+sum(ed(j)*min(tb(a,j)-p,0) for j in range(12))/ph
    sl=ss(max(0,r(0)-d))
    sh=ss(r(0)+d)
    def M(v: Real) -> Real:
        return min(sl*v,sh*v)
    @table(4)
    def n(a: Nat) -> Real:
        return M(rat(a)-zz(a))+zz(a)-nZ(a)
    w=max(0.001,1/(wb(8)+sum(wb(a)/(1+wb(4+a)*r(a)**2)**2 for a in range(4))))
    m=5.002**2/8+mm(r(0)-d)
    return M(rat(4)+m)-m-im(r(0)-d)+sum(n(a)/(r(a)+d) if 0<n(a) else n(a)/(r(a)-d) for a in range(4))+(sum(cw(w,j,sqrt((x-cl(j,0))**2+(y-cl(j,1))**2+(z-cl(j,2))**2)+d) for j in range(14))-1/sqrt(2*pi*w)) if (0<n(0) or d<r(0)) and (0<n(1) or d<r(1)) and (0<n(2) or d<r(2)) and (0<n(3) or d<r(3)) else rho-1
def tree(n: Nat, x: Real, y: Real, z: Real, a: Real, b: Real, c: Real) -> Nat:
    return 1 if n==0 else 0 if a<3 and rho<low(x,y,z,sqrt(a**2+b**2+c**2)+0.0000000001) else tree(n-1,x-a/2,y,z,a/2,b,c)+tree(n-1,x+a/2,y,z,a/2,b,c) if n%3==0 else tree(n-1,x,y-b/2,z,a,b/2,c)+tree(n-1,x,y+b/2,z,a,b/2,c) if n%3==1 else tree(n-1,x,y,z-c/2,a,b,c/2)+tree(n-1,x,y,z+c/2,a,b,c/2)

bits = 64
assert all(0<pa(j) and 0<pc(j) for j in range(12))
assert all(0<cl(j,3) and 0<cl(j,4) for j in range(14))
assert 0.99<ss(30)
assert mm(30)<0.01
assert -0.01<sum(ee(j,30)*ta(4,j) for j in range(12))
def sc(m: Real, r: Real) -> Real:
    return 2*m/sqrt(pi)*boys(0,m**2*r**2)
assert -38.0338<show(enn+9*rho-2*8.1552-sum(cl(a,3)*sc(1/sqrt(cl(a,4)+cl(b,4)),sqrt((cl(a,0)-cl(b,0))**2+(cl(a,1)-cl(b,1))**2+(cl(a,2)-cl(b,2))**2))*cl(b,3) for a in range(14) for b in range(14))/2)
assert all(tree(60,real(i%72)-35.5,real(i//72)-35.5,real(k)-35.5,0.5,0.5,0.5)==0 for i in range(5184) for k in range(72))
```

The certificate's arrays, by value or by size: bx: 63 × 3; ba: 63; co: 2 × 5 × 63; pa: 12; pc: 12; tt = [0.5008315056528466, 3.109415478038387, 1.6812594108918744, 1.6442302564650653]; wb: 9; cl: 14 × 5.

The calls to `show` printed:

```text
[-30.54184980580072183292684 +/- 2.71e-12]
[-38.03375116408261010642056 +/- 2.11e-16]
```

## Proof

Comments that start with `-->` or `/->` are Lean's own output: what is new in the first goal and its hypotheses before the next tactic, apart from very long entries. In them, … is a subterm that hasn't changed since that goal or hypothesis was last shown.

```lean
-- Left out here: 1403 repetitive declarations (Config, unit, unitOf, …, Facts).
section
section
open QM Numerics Finset
noncomputable def pt (f:ℕ→ℝ) : Space := !₂[f 0,f 1,f 2]
@[simp] lemma pt_ap (f) (k:Fin 3) : pt f k=f k := by fin_cases k <;> rfl
lemma nuc : nuclei=nucleiOf 4 nZ nX := rfl
noncomputable def VV (x:Space) := -∑ a∈range 4,nZ a/‖x-pt (nX a)‖
@[fun_prop] lemma wV : Weight VV := by unfold VV; fun_prop
lemma upper (h:Up.Facts) : quantity < -30.5418 := by
  obtain ⟨h0,h1,ha,he,-⟩ := h
  --> h0 : ∀ i < 5, 0 < oW0 i i;  h1 : ∀ i < 4, 0 < oW1 i i;  ha : ∀ i < 63, 0 < ba i
  --> he : enn + ∑ p ∈ range 63, ∑ q ∈ range 63, (oD0 p q + oD1 p q) * oH p q + (∑ p ∈ range 63, ∑ q ∈ range 63, ∑ r ∈ range 63, ∑ s ∈ range 63, ((oD0 p q + oD1 p q) * (oD0 r s + oD1 r s) - oD0 p s * oD0 q r - oD1 p s * oD1 q r) * oG p q r s) / 2 < -30.5418
  let b (p:ℕ) := gto (ba p) (pt (bx p)) 0
  have hb : ∀p<63,Trial (b p) := fun p hp => by have := ha p hp; unfold b; /-> p : ℕ;  hp : p < 63;  this : 0 < ba p  ⊢ Trial (gto (ba p) (pt (bx p)) 0) -/ fun_prop (disch:=assumption)
  have pp {p q} (hp:p<63) (hq:q<63) := add_pos (ha p hp) (ha q hq)
  --> pp : ∀ {p q : ℕ}, p < 63 → q < 63 → 0 < ba p + ba q
  have hS : ∀p<63,∀q<63,∫ y,b p y*b q y=oS p q := by
    intro p hp q hq
    --> p : ℕ;  hp : p < 63;  q : ℕ;  hq : q < 63
    simp [b,gto_overlap (pp hp hq),oS,prod_range]
  have a0 := orbitals_of_gramSchmidt hb oS (co 0) oW0 (U:=oU0) hS (by intros;rw [oW0];try simp only [←sum_attach (range _)]) (by intros;rw [oU0];try simp only [←sum_attach (range _)]) h0
  --> a0 : Orbitals 5 (combine 63 b oU0)
  have a1 := orbitals_of_gramSchmidt hb oS (co 1) oW1 (U:=oU1) hS (by intros;rw [oW1];try simp only [←sum_attach (range _)]) (by intros;rw [oU1];try simp only [←sum_attach (range _)]) h1
  --> a1 : Orbitals 4 (combine 63 b oU1)
  obtain ⟨t,p,n⟩ := occupy_spec (N:=9) a0 a1 rfl
  --> t : Trial (occupy 9 5 (combine 63 b oU0) (combine 63 b oU1))
  --> p : Pauli 5 (occupy 9 5 (combine 63 b oU0) (combine 63 b oU1))
  --> n : ∫ (x : Config 9), occupy 9 5 (combine 63 b oU0) (combine 63 b oU1) x ^ 2 = 1
  apply (regular_molecule 9 5 nuclei).groundEnergy_lt ((smoothable_pauli 5).admits t p)
  --> ⊢ (molecule 9 5 nuclei).energy (occupy 9 5 (combine 63 b oU0) (combine 63 b oU1)) < -30.5418 * ∫ (x : Config 9), occupy 9 5 (combine 63 b oU0) (combine 63 b oU1) x ^ 2
  rw [n,mul_one,←form_self,(elements_molecule 9 5 nuclei).density hb (P:=oD0) (Q:=oD1) a0 a1 rfl (fun _ _=>rfl) (fun _ _=>rfl)]
  --> ⊢ nuclearRepulsion nuclei + ∑ p ∈ range 63, ∑ q ∈ range 63, (oD0 p q + oD1 p q) * form₁ (fun y => -(List.map (fun n => n.1 / ‖y - n.2‖) nuclei).sum) (b p) (b q) + (∑ p ∈ range 63, ∑ q ∈ range 63, ∑ r ∈ range 63, ∑ s ∈ range 63, ((oD0 p q + oD1 p q) * (oD0 r s + oD1 r s) - oD0 p s * oD0 q r - oD1 p s * oD1 q r) * ∫ (y : Space) (z : Space), (b p * b q) y * (b r * b s) z / ‖y - z‖) / 2 < -30.5418
  refine lt_of_eq_of_lt (congrArg₂ (·+·) (congrArg₂ (·+·) ?_ ?_) (congrArg (·/(2:ℝ)) ?_)) he
  --> ⊢ nuclearRepulsion nuclei = enn
  · rw [nuc,nuclearRepulsion_nucleiOf];/-> ⊢ ∑ a ∈ range 4, ∑ b ∈ range a, nZ a * nZ b / √(∑ k ∈ range 3, (nX a k - nX b k) ^ 2) = enn -/ rfl
  --> ⊢ … = ∑ p ∈ range 63, ∑ q ∈ range 63, (oD0 p q + oD1 p q) * oH p q
  · refine sum_congr rfl fun p hp=>sum_congr rfl fun q hq=>congrArg _ ?_
    --> p : ℕ;  hp : p ∈ range 63;  q : ℕ;  hq : q ∈ range 63
    --> ⊢ form₁ (fun y => -(List.map (fun n => n.1 / ‖y - n.2‖) nuclei).sum) (b p) (b q) = oH p q
    rw [mem_range] at hp hq
    --> hp : p < 63;  hq : q < 63
    simp only [nuc,sum_nucleiOf]
    --> ⊢ form₁ (fun y => -∑ x ∈ range 4, nZ x / ‖y - !₂[nX x 0, nX x 1, nX x 2]‖) (b p) (b q) = oH p q
    change form₁ VV _ _=_
    --> ⊢ form₁ VV (b p) (b q) = oH p q
    have t:=hb p hp
    --> t : Trial (b p)
    have u:=hb q hq
    --> u : Trial (b q)
    have : ∫ x,VV x*(b p x*b q x) = -∑ a∈range 4,nZ a*∫ x,1/‖x-pt (nX a)‖*(b p x*b q x) := by
      generalize b p=f at t
      --> f : Space → ℝ;  t : Trial f
      --> ⊢ ∫ (x : Space), VV x * (f x * b q x) = -∑ a ∈ range 4, nZ a * ∫ (x : Space), 1 / ‖x - pt (nX a)‖ * (f x * b q x)
      generalize b q=g at u
      --> g : Space → ℝ;  u : Trial g
      --> ⊢ ∫ (x : Space), VV x * (f x * g x) = -∑ a ∈ range 4, nZ a * ∫ (x : Space), 1 / ‖x - pt (nX a)‖ * (f x * g x)
      simp only [←integral_const_mul,VV,neg_mul,integral_neg,sum_mul]
      --> ⊢ -∫ (a : Space), ∑ i ∈ range 4, nZ i / ‖a - pt (nX i)‖ * (f a * g a) = -∑ x ∈ range 4, ∫ (a : Space), nZ x * (1 / ‖a - pt (nX x)‖ * (f a * g a))
      rw [integral_finsetSum _ (by intros;/-> a✝ : i✝ ∈ range 4  ⊢ Integrable (fun a => nZ i✝ / ‖a - pt (nX i✝)‖ * (f a * g a)) volume -/ fun_prop)]
      --> ⊢ -∑ i ∈ range 4, ∫ (a : Space), … = …
      simp only [←mul_assoc,mul_one_div]
    rw [form₁_eq wV t u,this]
    --> ⊢ ∑ k, (∫ (x : Space), pd (unit k) (b p) x * pd (unit k) (b q) x) / 2 + -∑ a ∈ range 4, nZ a * ∫ (x : Space), 1 / ‖x - pt (nX a)‖ * (b p x * b q x) = oH p q
    simp only [b,gto_slopes (pp hp hq),gto_coulomb (pp hp hq)]
    simp [oH,hermiteSum,hermiteCoulomb_eq,productCentre,oK,oP,prod_range,sum_range (n:=3),Fin.val_inj,sub_eq_add_neg]
  --> ⊢ ∑ p ∈ range 63, … = ∑ p ∈ range 63, ∑ q ∈ range 63, ∑ r ∈ range 63, ∑ s ∈ range 63, ((oD0 p q + oD1 p q) * (oD0 r s + oD1 r s) - oD0 p s * oD0 q r - oD1 p s * oD1 q r) * oG p q r s
  · refine sum_congr rfl fun p hp=>sum_congr rfl fun q hq=>sum_congr rfl fun r hr=>sum_congr rfl fun s hs=>congrArg _ ?_
    --> p : ℕ;  hp : p ∈ range 63;  q : ℕ;  hq : q ∈ range 63;  r : ℕ;  hr : r ∈ range 63;  s : ℕ
    --> hs : s ∈ range 63  ⊢ ∫ (y : Space) (z : Space), (b p * b q) y * (b r * b s) z / ‖y - z‖ = oG p q r s
    rw [mem_range] at hp hq hr hs
    --> hp : p < 63;  hq : q < 63;  hr : r < 63;  hs : s < 63
    simp only [b,Pi.mul_apply,gto_repulsion (pp hp hq) (pp hr hs)]
    simp [oG,hermiteSum,hermiteCoulomb_eq,productCentre,oK,oP]
end
end

-- Module An
section
noncomputable section
namespace L
open QM Numerics Finset Real
def ex (a:ℝ) (c x:Space) := exp (-a*‖x-c‖)
lemma tex {a} (h:0<a) (c) : Trial (ex a c) := by unfold ex;/-> ⊢ Trial fun x => rexp (-a * ‖x - c‖) -/ fun_prop (disch:=assumption)
lemma gr {a} (h:0<a) (c) {g} (hg:Trial g) : form₁ (fun _=>0) (ex a c) g=∫ x,(a/‖x-c‖-a^2/2)*ex a c x*g x := by
  have t:=tex h c
  --> t : Trial (ex a c)
  refine green₁ [c] (by fun_prop) t hg (by fun_prop) ?_ ?_
  --> ⊢ ∀ x ∉ [c], ContDiffAt ℝ 2 (ex a c) x
  · intro x hx
    --> x : Space;  hx : x ∉ [c]
    have : x-c≠0 := by simpa [sub_eq_zero] using hx
    exact (contDiffAt_const.mul ((contDiffAt_id.sub contDiffAt_const).norm ℝ this)).exp
  --> ⊢ ∀ x ∉ [c], -lap (ex a c) x / 2 + 0 * ex a c x = (a / ‖x - c‖ - a ^ 2 / 2) * ex a c x
  · intro x hx
    --> x : Space;  hx : x ∉ [c]
    have d : deriv (fun r=>exp (-a*r))=fun r=> -a*exp (-a*r) := by
      ext r;/-> r : ℝ  ⊢ deriv (fun r => rexp (-a * r)) r = -a * rexp (-a * r) -/ exact (((hasDerivAt_id' r).const_mul (-a)).exp.deriv).trans (by ring)
    unfold ex
    --> ⊢ -lap (fun x => rexp (-a * ‖x - c‖)) x / 2 + 0 * rexp (-a * ‖x - c‖) = (a / ‖x - c‖ - a ^ 2 / 2) * rexp (-a * ‖x - c‖)
    rw [lap_of_distance (F:=fun r=>exp (-a*r)) (by simpa using hx) (by fun_prop)]
    --> ⊢ -(deriv (deriv fun r => rexp (-a * r)) ‖x - c‖ + 2 / ‖x - c‖ * deriv (fun r => rexp (-a * r)) ‖x - c‖) / 2 + 0 * rexp (-a * ‖x - c‖) = …
    simp only [d,deriv_const_mul_field'];/-> ⊢ -(-a * (-a * rexp (-a * ‖x - c‖)) + 2 / ‖x - c‖ * (-a * rexp (-a * ‖x - c‖))) / 2 + 0 * rexp (-a * ‖x - c‖) = … -/ ring
abbrev rr (a:ℕ) (x:Space) := ‖x-pt (nX a)‖
def S (x:Space) := ∑ j∈range 12,pc j*ex (pa j) (pt (nX (j/3))) x
def ip (x) := (1+S x)⁻¹
def ra (a x) := (∑ j∈range 12,ee j (rr (j/3) x)*ta a j)*ip x
def ba (x) := ra 4 x+∑ a∈range 4,ra a x*(1/rr a x)
def P := ∀j<12,0<pa j ∧ 0<pc j
lemma S0 (h:P) (x) : 0≤S x := sum_nonneg fun j hj=>mul_nonneg (h j (mem_range.1 hj)).2.le (exp_pos _).le
lemma tS (h:P) : Trial S := Trial.sum _ fun j hj=>by have:=tex (h j (mem_range.1 hj)).1 (pt (nX (j/3)));/-> this : Trial (ex (pa j) (pt (nX (j / 3))))  ⊢ Trial fun x => pc j * ex (pa j) (pt (nX (j / 3))) x -/ fun_prop
lemma tip (h:P) : Tempered ip := by
  have:=tS h
  --> this : Trial S
  exact Tempered.inv (by fun_prop) one_pos fun x=>by linarith [S0 h x]
lemma wba (h:P) : Weight ba := by
  have t (a) : Tempered (ra a) := by
    refine Tempered.mul (Tempered.sum _ fun j hj=>?_) (tip h)
    --> j : ℕ;  hj : j ∈ range 12  ⊢ Tempered fun x => ee j (rr (j / 3) x) * ta a j
    have:=tex (h j (mem_range.1 hj)).1 (pt (nX (j/3)))
    --> this : Trial (ex (pa j) (pt (nX (j / 3))))
    change Tempered fun x=>pc j*ex (pa j) (pt (nX (j/3))) x*ta a j
    fun_prop
  unfold ba rr;/-> ⊢ Weight fun x => ra 4 x + ∑ a ∈ range 4, ra a x * (1 / ‖x - pt (nX a)‖) -/ fun_prop
lemma bar (h:P) {u} (hu:Trial u) : ∫ x,ba x*u x^2≤form₁ (fun _=>0) u u := by
  have t:=tS h
  --> t : Trial S
  have ti:=tip h
  --> ti : Tempered ip
  let g:=fun x=>ip x*(u x*u x)
  have tg:Trial g := by unfold g;/-> ⊢ Trial fun x => ip x * (u x * u x) -/ fun_prop
  have te (j) (hj:j∈range 12):=tex (h j (mem_range.1 hj)).1 (pt (nX (j/3)))
  --> te : ∀ j ∈ range 12, Trial (ex (pa j) (pt (nX (j / 3))))
  have e:form₁ (fun _=>0) S g=∫ x,ba x*u x^2 := by
    unfold S
    --> ⊢ form₁ (fun x => 0) (fun x => ∑ j ∈ range 12, pc j * ex (pa j) (pt (nX (j / 3))) x) g = ∫ (x : Space), ba x * u x ^ 2
    rw [form₁_sum (by fun_prop) _ _ te tg,sum_congr rfl fun j hj=>by rw [gr (h j (mem_range.1 hj)).1 _ tg,←integral_const_mul],←integral_finsetSum _ fun j hj=>by have:=te j hj;/-> j : ℕ;  hj : j ∈ range 12;  this : Trial (ex (pa j) (pt (nX (j / 3))))  ⊢ Integrable (fun a => pc j * ((pa j / ‖a - pt (nX (j / 3))‖ - pa j ^ 2 / 2) * ex (pa j) (pt (nX (j / 3))) a * g a)) volume -/ fun_prop]
    --> ⊢ ∫ (a : Space), ∑ i ∈ range 12, pc i * ((pa i / ‖a - pt (nX (i / 3))‖ - pa i ^ 2 / 2) * ex (pa i) (pt (nX (i / 3))) a * g a) = ∫ (x : Space), ba x * u x ^ 2
    congr 1;ext x
    --> x : Space
    --> ⊢ ∑ i ∈ range 12, pc i * ((pa i / ‖x - pt (nX (i / 3))‖ - pa i ^ 2 / 2) * ex (pa i) (pt (nX (i / 3))) x * g x) = ba x * u x ^ 2
    simp [ba,ra,g,sum_range_succ,ta,ee,ex,rr];ring
  --> e : form₁ (fun x => 0) S g = ∫ (x : Space), ba x * u x ^ 2
  rw [←e]
  --> ⊢ form₁ (fun x => 0) S g ≤ form₁ (fun x => 0) u u
  refine integral_mono_ae (by fun_prop) (by fun_prop) ?_
  --> ⊢ (fun x => ∑ k, pd (unit k) S x * pd (unit k) g x / 2 + (fun x => 0) x * (S x * g x)) ≤ᵐ[volume] fun x => ∑ k, pd (unit k) u x * pd (unit k) u x / 2 + (fun x => 0) x * (u x * u x)
  filter_upwards [t.ae_differentiableAt,hu.ae_differentiableAt,ti.ae_differentiableAt] with x a b c
  --> x : Space;  a : DifferentiableAt ℝ S x;  b : DifferentiableAt ℝ u x;  c : DifferentiableAt ℝ ip x
  --> ⊢ … + 0 * (S x * g x) ≤ … + 0 * (u x * u x)
  simp only [zero_mul,add_zero]
  --> ⊢ ∑ k, pd (unit k) S x * pd (unit k) g x / 2 ≤ ∑ k, pd (unit k) u x * pd (unit k) u x / 2
  refine sum_le_sum fun k _=>?_
  --> k : Fin 3;  x✝ : k ∈ univ
  --> ⊢ pd (unit k) S x * pd (unit k) g x / 2 ≤ pd (unit k) u x * pd (unit k) u x / 2
  have d:pd (unit k) ip x= -ip x^2*pd (unit k) S x := by
    refine (pd_comp (((hasDerivAt_id' (S x)).const_add 1).inv (by linarith [S0 h x])) a).trans ?_
    --> ⊢ -1 / (1 + S x) ^ 2 * pd (unit k) S x = -ip x ^ 2 * pd (unit k) S x
    simp [ip,neg_div]
  unfold g
  --> ⊢ pd (unit k) S x * pd (unit k) (fun x => ip x * (u x * u x)) x / 2 ≤ pd (unit k) u x * pd (unit k) u x / 2
  rw [pd_mul c (by fun_prop),pd_mul b b,d]
  --> ⊢ pd (unit k) S x * (-ip x ^ 2 * pd (unit k) S x * (u x * u x) + ip x * (pd (unit k) u x * u x + u x * pd (unit k) u x)) / 2 ≤ …
  nlinarith [sq_nonneg (pd (unit k) u x-ip x*u x*pd (unit k) S x)]
def th (x) := 0.5008*min (rr 0 x) 3.1094
@[fun_prop] lemma tth : Tempered th := by unfold th rr;/-> ⊢ Tempered fun x => 0.5008 * min ‖x - pt (nX 0)‖ 3.1094 -/ fun_prop
lemma imb : ∀ᵐ x,gradSq (fun x=>cos (th x)) x/2+gradSq (fun x=>sin (th x)) x/2≤ im (rr 0 x) := by
  filter_upwards [volume.ae_ne (pt (nX 0)),tth.ae_differentiableAt,measure_eq_zero_iff_ae_notMem.1 (Measure.addHaar_sphere volume (pt (nX 0)) 3.1094)] with x a b c
  --> x : Space;  a : x ≠ pt (nX 0);  b : DifferentiableAt ℝ th x;  c : x ∉ Metric.sphere (pt (nX 0)) 3.1094
  have e:gradSq (fun x=>cos (th x)) x+gradSq (fun x=>sin (th x)) x=gradSq th x := by
    simp only [gradSq,pd_comp (hasDerivAt_cos _) b,pd_comp (hasDerivAt_sin _) b,mul_pow,←mul_sum,←add_mul,neg_sq,sin_sq_add_cos_sq,one_mul]
  have f (d) (hd:HasDerivAt (fun r:ℝ=>min r 3.1094) d (rr 0 x)) : gradSq th x=(0.5008*d)^2 := by
    have k:=hd.const_mul 0.5008
    --> k : HasDerivAt (fun y => 0.5008 * min y 3.1094) (0.5008 * d) (rr 0 x)
    have:=gradients_of_distance a k.differentiableAt k.differentiableAt
    --> this : ∑ k, pd (unit k) (fun x => 0.5008 * min ‖x - pt (nX 0)‖ 3.1094) x * pd (unit k) (fun x => 0.5008 * min ‖x - pt (nX 0)‖ 3.1094) x = deriv (fun y => 0.5008 * min y 3.1094) ‖x - pt (nX 0)‖ * deriv (fun y => 0.5008 * min y 3.1094) ‖x - pt (nX 0)‖
    rw [k.deriv] at this
    --> this : … = 0.5008 * d * (0.5008 * d)
    simp only [gradSq,sq];/-> ⊢ ∑ x_1, pd (unit x_1) th x * pd (unit x_1) th x = 0.5008 * d * (0.5008 * d) -/ exact this
  rw [←add_div,e]
  --> ⊢ gradSq th x / 2 ≤ im (rr 0 x)
  have c:rr 0 x≠3.1094 := by simpa using c
  rcases c.lt_or_gt with c|c
  --> c : rr 0 x < 3.1094
  · rw [f 1 ((hasDerivAt_id' _).congr_of_eventuallyEq ((eventually_lt_nhds c).mono fun _ h=>min_eq_left h.le)),im,min_eq_left (le_max_of_le_right (by linarith))];/-> ⊢ (0.5008 * 1) ^ 2 / 2 ≤ 0.5008 ^ 2 / 2 * 1 -/ norm_num
  --> c : 3.1094 < rr 0 x
  · rw [f 0 ((hasDerivAt_const _ _).congr_of_eventuallyEq ((eventually_gt_nhds c).mono fun _ h=>min_eq_right h.le)),im];/-> ⊢ (0.5008 * 0) ^ 2 / 2 ≤ 0.5008 ^ 2 / 2 * min 1 (max 0 (1 + 1000 * (3.1094 - rr 0 x))) -/ norm_num
lemma mom (n:ℕ) {a:ℝ} (h:0<a) (c) : ∫ x,‖x-c‖^n*ex a c x=4*π*((n+2).factorial/a^(n+3)) := by
  refine (Transforms.radial c (fun r=>r^n*exp (-a*r)) (by fun_prop)).integral.trans ?_
  --> ⊢ ∫ (p : ℝ) in Set.Ioi 0, 4 * π * p ^ 2 * (p ^ n * rexp (-a * p)) = 4 * π * (↑(n + 2).factorial / a ^ (n + 3))
  have k:=integral_rpow_mul_exp_neg_mul_Ioi (a:=((n+2:ℕ):ℝ)+1) (by positivity) h
  --> k : ∫ (t : ℝ) in Set.Ioi 0, t ^ (↑(n + 2) + 1 - 1) * rexp (-(a * t)) = (1 / a) ^ (↑(n + 2) + 1) * Gamma (↑(n + 2) + 1)
  rw [Gamma_nat_eq_factorial,add_sub_cancel_right,←Nat.cast_succ] at k
  --> k : ∫ (t : ℝ) in Set.Ioi 0, t ^ ↑(n + 2) * rexp (-(a * t)) = (1 / a) ^ ↑(n + 2).succ * ↑(n + 2).factorial
  simp only [rpow_natCast] at k
  --> k : ∫ (t : ℝ) in Set.Ioi 0, t ^ (n + 2) * rexp (-(a * t)) = (1 / a) ^ (n + 2).succ * ↑(n + 2).factorial
  calc _=4*π*∫ r in Set.Ioi (0:ℝ),r^(n+2)*exp (-(a*r)) := by rw [←integral_const_mul];congr 1;ext r;rw [neg_mul];/-> r : ℝ  ⊢ 4 * π * r ^ 2 * (r ^ n * rexp (-(a * r))) = 4 * π * (r ^ (n + 2) * rexp (-(a * r))) -/ ring
    _=_ := by rw [k,Nat.succ_eq_add_one];/-> ⊢ 4 * π * ((1 / a) ^ (n + 2 + 1) * ↑(n + 2).factorial) = 4 * π * (↑(n + 2).factorial / a ^ (n + 3)) -/ ring
def G (x) := cos (th x)*ex 5.002 (pt (nX 0)) x
@[fun_prop] lemma tG : Trial G := by have:=tex (a:=5.002) (by norm_num) (pt (nX 0));unfold G;/-> this : Trial (ex 5.002 (pt (nX 0)))  ⊢ Trial fun x => cos (th x) * ex 5.002 (pt (nX 0)) x -/ fun_prop
lemma cb {t:ℝ} (h:0≤t) : cos (min t (0.5008*3.1094))^2≤1-t^2+t^4/3 := by
  have k (t:ℝ) (h:0≤t) (l:t≤2) : cos t^2≤1-(t-t^3/6)^2 := by
    have:=pow_le_pow_left₀ (show 0≤t-t^3/6 by nlinarith [mul_nonneg h (show 0≤4-t^2 by nlinarith)]) (sin_ge_sub_cube h) 2
    --> this : (t - t ^ 3 / 6) ^ 2 ≤ sin t ^ 2
    linarith [sin_sq_add_cos_sq t]
  rcases le_total t (0.5008*3.1094) with l|l
  --> l : t ≤ 0.5008 * 3.1094
  · rw [min_eq_left l];/-> ⊢ cos t ^ 2 ≤ 1 - t ^ 2 + t ^ 4 / 3 -/ nlinarith [k t h (by linarith),sq_nonneg (t^3)]
  --> l : 0.5008 * 3.1094 ≤ t
  · rw [min_eq_right l];refine (k _ (by norm_num) (by norm_num)).trans ?_;/-> ⊢ 1 - (0.5008 * 3.1094 - (0.5008 * 3.1094) ^ 3 / 6) ^ 2 ≤ 1 - t ^ 2 + t ^ 4 / 3 -/ nlinarith [sq_nonneg (t^2-1.5)]
def ww := (3*5.002^5-1.681*8.36^3)/(8*π)
lemma ww0 : 0≤ww := div_nonneg (by norm_num) (by positivity)
lemma nG : ww*∫ x,G x^2≤8.1552 := by
  let c:=pt (nX 0)
  have p:(0:ℝ)<10.004 := by norm_num
  have t:=tex p c
  --> t : Trial (ex 10.004 c)
  have : ∫ x,G x^2≤∫ x,‖x-c‖^0*ex 10.004 c x-0.5008^2*(‖x-c‖^2*ex 10.004 c x)+0.5008^4/3*(‖x-c‖^4*ex 10.004 c x) := by
    refine integral_mono (by fun_prop) (by fun_prop) fun x=>?_
    --> x : Space
    --> ⊢ G x ^ 2 ≤ ‖x - c‖ ^ 0 * ex 10.004 c x - 0.5008 ^ 2 * (‖x - c‖ ^ 2 * ex 10.004 c x) + 0.5008 ^ 4 / 3 * (‖x - c‖ ^ 4 * ex 10.004 c x)
    have k:=cb (t:=0.5008*‖x-c‖) (by positivity)
    --> k : cos (min (0.5008 * ‖x - c‖) (0.5008 * 3.1094)) ^ 2 ≤ 1 - (0.5008 * ‖x - c‖) ^ 2 + (0.5008 * ‖x - c‖) ^ 4 / 3
    rw [←mul_min_of_nonneg _ _ (by norm_num)] at k
    --> k : cos (0.5008 * min ‖x - c‖ 3.1094) ^ 2 ≤ 1 - (0.5008 * ‖x - c‖) ^ 2 + (0.5008 * ‖x - c‖) ^ 4 / 3
    have e:G x^2=cos (th x)^2*ex 10.004 c x := by rw [G,mul_pow,ex,ex,←exp_nat_mul];congr 2;unfold c;/-> ⊢ ↑2 * (-5.002 * ‖x - pt (nX 0)‖) = -10.004 * ‖x - pt (nX 0)‖ -/ ring
    dsimp only;rw [e]
    --> ⊢ cos (th x) ^ 2 * ex 10.004 c x ≤ …
    exact (mul_le_mul_of_nonneg_right k (exp_pos _).le).trans_eq (by unfold ex;/-> ⊢ (1 - (0.5008 * ‖x - c‖) ^ 2 + (0.5008 * ‖x - c‖) ^ 4 / 3) * rexp (-10.004 * ‖x - c‖) = ‖x - c‖ ^ 0 * rexp (-10.004 * ‖x - c‖) - 0.5008 ^ 2 * (‖x - c‖ ^ 2 * rexp (-10.004 * ‖x - c‖)) + 0.5008 ^ 4 / 3 * (‖x - c‖ ^ 4 * rexp (-10.004 * ‖x - c‖)) -/ ring)
  rw [integral_add (by fun_prop) (by fun_prop),integral_sub (by fun_prop) (by fun_prop)] at this
  --> this : ∫ (x : Space), G x ^ 2 ≤ ((∫ (a : Space), ‖a - c‖ ^ 0 * ex 10.004 c a) - ∫ (a : Space), 0.5008 ^ 2 * (‖a - c‖ ^ 2 * ex 10.004 c a)) + ∫ (a : Space), 0.5008 ^ 4 / 3 * (‖a - c‖ ^ 4 * ex 10.004 c a)
  simp only [integral_const_mul,mom _ p] at this
  --> this : ∫ (x : Space), G x ^ 2 ≤ 4 * π * (↑(0 + 2).factorial / 10.004 ^ (0 + 3)) - 0.5008 ^ 2 * (4 * π * (↑(2 + 2).factorial / 10.004 ^ (2 + 3))) + 0.5008 ^ 4 / 3 * (4 * π * (↑(4 + 2).factorial / 10.004 ^ (4 + 3)))
  refine (mul_le_mul_of_nonneg_left this ww0).trans ?_
  --> ⊢ ww * (4 * π * (↑(0 + 2).factorial / 10.004 ^ (0 + 3)) - 0.5008 ^ 2 * (4 * π * (↑(2 + 2).factorial / 10.004 ^ (2 + 3))) + 0.5008 ^ 4 / 3 * (4 * π * (↑(4 + 2).factorial / 10.004 ^ (4 + 3)))) ≤ 8.1552
  norm_num [ww,Nat.factorial];field_simp;/-> ⊢ 262862352339537503 * 4 * ((31250000 * 390625 * 97851718812512501 - 15643757501 * 97969 * 23437500000000) * 457763671875 * 612062599023984506267501 + 15643757501 * 390625 * 97851718812512501 * 9597924961 * 43945312500000000000) * 625 ≤ 31250000000000 * 8 * 15643757501 * 390625 * 97851718812512501 * 457763671875 * 612062599023984506267501 * 5097 -/ norm_num
@[fun_prop] lemma tmm : Trial fun x=>mm (rr 0 x) := by unfold mm rr;/-> ⊢ Trial fun x => 1.681 * rexp (-1.644 * ‖x - pt (nX 0)‖) -/ fun_prop (disch:=positivity)
def hy (x) := 5.002/rr 0 x-5.002^2/8-mm (rr 0 x)
lemma why : Weight hy := by unfold hy mm rr;/-> ⊢ Weight fun x => 5.002 / ‖x - pt (nX 0)‖ - 5.002 ^ 2 / 8 - 1.681 * rexp (-1.644 * ‖x - pt (nX 0)‖) -/ fun_prop (disch:=positivity)
lemma hyd {u} (hu:Trial u) : ∫ x,hy x*u x^2≤form₁ (fun _=>0) u u+ww*(∫ x,ex 5.002 (pt (nX 0)) x*u x)^2 := by
  unfold hy mm rr
  --> ⊢ ∫ (x : Space), (5.002 / ‖x - pt (nX 0)‖ - 5.002 ^ 2 / 8 - 1.681 * rexp (-1.644 * ‖x - pt (nX 0)‖)) * u x ^ 2 ≤ …
  generalize pt (nX 0)=c
  --> c : Space
  --> ⊢ ∫ (x : Space), (5.002 / ‖x - c‖ - 5.002 ^ 2 / 8 - 1.681 * rexp (-1.644 * ‖x - c‖)) * u x ^ 2 ≤ form₁ (fun x => 0) u u + ww * (∫ (x : Space), ex 5.002 c x * u x) ^ 2
  have t:=tex (a:=5.002) (by norm_num) c
  --> t : Trial (ex 5.002 c)
  have t1:=tex (a:=4.18) (by norm_num) c
  --> t1 : Trial (ex 4.18 c)
  have t2:=tex (a:=0.822) (by norm_num) c
  --> t2 : Trial (ex 0.822 c)
  have t3:=tex (a:=1.644) (by norm_num) c
  --> t3 : Trial (ex 1.644 c)
  have a:=hu.le_form₁ (v:=fun x=> -5.002/‖x-c‖) (s:=range 1) (u:=fun _=>ex 5.002 c) (c:=fun _=>3*5.002^5/(8*π)) (e:= -5.002^2/8) (by fun_prop) (by intros;fun_prop) (fun g hg=>by rw [sum_range_one];/-> g : Space → ℝ;  hg : Test g  ⊢ (-5.002 ^ 2 / 8 * ∫ (x : Space), g x ^ 2) - 3 * 5.002 ^ 5 / (8 * π) * (∫ (x : Space), ex 5.002 c x * g x) ^ 2 ≤ form₁ (fun x => -5.002 / ‖x - c‖) g g -/ exact hydrogen_gap (by norm_num) c hg)
  --> a : (-5.002 ^ 2 / 8 * ∫ (x : Space), u x ^ 2) - ∑ a ∈ range 1, 3 * 5.002 ^ 5 / (8 * π) * (∫ (x : Space), ex 5.002 c x * u x) ^ 2 ≤ form₁ (fun x => -5.002 / ‖x - c‖) u u
  have b:=cauchy_schwarz (μ:=volume) (f:=ex 4.18 c) (g:=fun x=>ex 0.822 c x*u x) (Decays₂.memLp (by fun_prop)) (Decays₂.memLp (by fun_prop))
  --> b : (∫ (x : Space), ex 4.18 c x * (ex 0.822 c x * u x)) ^ 2 ≤ (∫ (x : Space), ex 4.18 c x ^ 2) * ∫ (x : Space), (ex 0.822 c x * u x) ^ 2
  have e (a b x):ex a c x*ex b c x=ex (a+b) c x := by unfold ex;rw [←exp_add];congr 1;/-> ⊢ -a * ‖x - c‖ + -b * ‖x - c‖ = -(a + b) * ‖x - c‖ -/ ring
  have m:=mom 0 (a:=8.36) (by norm_num) c
  --> m : ∫ (x : Space), ‖x - c‖ ^ 0 * ex 8.36 c x = 4 * π * (↑(0 + 2).factorial / 8.36 ^ (0 + 3))
  simp only [pow_zero,one_mul] at m
  --> m : ∫ (x : Space), ex 8.36 c x = 4 * π * (↑(0 + 2).factorial / 8.36 ^ (0 + 3))
  simp only [mul_pow,sq (ex _ _ _),←mul_assoc,e,show (4.18+0.822:ℝ)=5.002 by norm_num,show (4.18+4.18:ℝ)=8.36 by norm_num,show (0.822+0.822:ℝ)=1.644 by norm_num] at b
  --> b : (∫ (x : Space), ex 5.002 c x * u x) ^ 2 ≤ (∫ (x : Space), ex 8.36 c x) * ∫ (x : Space), ex 1.644 c x * u x ^ 2
  rw [m,←div_le_iff₀' (by positivity)] at b
  --> b : … / (4 * π * (↑(0 + 2).factorial / 8.36 ^ (0 + 3))) ≤ …
  have e (x):(5.002/‖x-c‖-5.002^2/8-1.681*exp (-1.644*‖x-c‖))*u x^2= (-5.002^2/8)*u x^2-(-5.002/‖x-c‖*u x^2)-1.681*(ex 1.644 c x*u x^2) := by unfold ex;/-> ⊢ … = … - 1.681 * (rexp (-1.644 * ‖x - c‖) * u x ^ 2) -/ ring
  simp only [e]
  --> ⊢ ∫ (x : Space), -5.002 ^ 2 / 8 * u x ^ 2 - -5.002 / ‖x - c‖ * u x ^ 2 - 1.681 * (ex 1.644 c x * u x ^ 2) ≤ …
  rw [integral_sub (by fun_prop) (by fun_prop),integral_sub (by fun_prop) (by fun_prop)]
  --> ⊢ ((∫ (a : Space), -5.002 ^ 2 / 8 * u a ^ 2) - ∫ (a : Space), -5.002 / ‖a - c‖ * u a ^ 2) - ∫ (a : Space), 1.681 * (ex 1.644 c a * u a ^ 2) ≤ …
  rw [form₁_self (by fun_prop) hu] at a ⊢
  --> a : … ≤ (∫ (x : Space), gradSq u x) / 2 + ∫ (x : Space), -5.002 / ‖x - c‖ * u x ^ 2
  --> ⊢ … ≤ ((∫ (x : Space), gradSq u x) / 2 + ∫ (x : Space), 0 * u x ^ 2) + …
  simp only [integral_const_mul,sum_range_one,ww] at a ⊢
  --> a : (-5.002 ^ 2 / 8 * ∫ (x : Space), u x ^ 2) - 3 * 5.002 ^ 5 / (8 * π) * (∫ (x : Space), ex 5.002 c x * u x) ^ 2 ≤ (∫ (x : Space), gradSq u x) / 2 + ∫ (x : Space), -5.002 / ‖x - c‖ * u x ^ 2
  --> ⊢ ((-5.002 ^ 2 / 8 * ∫ (a : Space), u a ^ 2) - …) - 1.681 * ∫ (a : Space), ex 1.644 c a * u a ^ 2 ≤ ((∫ (x : Space), gradSq u x) / 2 + 0 * ∫ (a : Space), u a ^ 2) + (3 * 5.002 ^ 5 - 1.681 * 8.36 ^ 3) / (8 * π) * …
  simp only [Nat.zero_add,Nat.factorial_two,Nat.cast_ofNat] at b
  --> b : (∫ (x : Space), ex 5.002 c x * u x) ^ 2 / (4 * π * (2 / 8.36 ^ 3)) ≤ ∫ (x : Space), ex 1.644 c x * u x ^ 2
  linear_combination a+1.681*b
def K (x) := sin (th x)^2*ba x+cos (th x)^2*hy x-im (rr 0 x)
lemma wK (h:P) : Weight K := by have:=wba h;have:=why;unfold K im rr;/-> this✝ : Weight ba;  this : Weight hy  ⊢ Weight fun x => sin (th x) ^ 2 * ba x + cos (th x) ^ 2 * hy x - 0.5008 ^ 2 / 2 * min 1 (max 0 (1 + 1000 * (3.1094 - ‖x - pt (nX 0)‖))) -/ fun_prop
lemma kin (h:P) {u} (hu:Trial u) : 0≤form₁ (fun x=> -K x) u u+ww*(∫ x,G x*u x)^2 := by
  have:=wba h;have:=why;have:=wK h
  --> this✝¹ : Weight ba;  this✝ : Weight hy;  this : Weight K
  have a:=bar h (u:=fun x=>sin (th x)*u x) (by fun_prop)
  --> a : ∫ (x : Space), ba x * (sin (th x) * u x) ^ 2 ≤ form₁ (fun x => 0) (fun x => sin (th x) * u x) fun x => sin (th x) * u x
  have b:=hyd (u:=fun x=>cos (th x)*u x) (by fun_prop)
  --> b : ∫ (x : Space), hy x * (cos (th x) * u x) ^ 2 ≤ (form₁ (fun x => 0) (fun x => cos (th x) * u x) fun x => cos (th x) * u x) + ww * (∫ (x : Space), ex 5.002 (pt (nX 0)) x * (cos (th x) * u x)) ^ 2
  have tc:Tempered fun x=>cos (th x) := by fun_prop
  have ts:Tempered fun x=>sin (th x) := by fun_prop
  have c:=ims_form₁ (V:=fun _=>0) (by fun_prop) univ (χ:=![fun x=>cos (th x),fun x=>sin (th x)]) (by intro a _;fin_cases a;exacts [tc,ts]) (by simp) hu
  --> c : (∑ a, form₁ (fun x => 0) (fun x => ![fun x => cos (th x), fun x => sin (th x)] a x * u x) fun x => ![fun x => cos (th x), fun x => sin (th x)] a x * u x) = form₁ (fun x => 0 + ∑ a, gradSq (![fun x => cos (th x), fun x => sin (th x)] a) x / 2) u u
  simp only [Fin.sum_univ_two,Matrix.cons_val_zero,Matrix.cons_val_one,zero_add] at c
  --> c : ((form₁ (fun x => 0) (fun x => cos (th x) * u x) fun x => cos (th x) * u x) + form₁ (fun x => 0) (fun x => sin (th x) * u x) fun x => sin (th x) * u x) = form₁ (fun x => gradSq (fun x => cos (th x)) x / 2 + gradSq (fun x => sin (th x)) x / 2) u u
  rw [form₁_self (by unfold gradSq;fun_prop) hu] at c
  --> c : … = (∫ (x : Space), gradSq u x) / 2 + ∫ (x : Space), (gradSq (fun x => cos (th x)) x / 2 + gradSq (fun x => sin (th x)) x / 2) * u x ^ 2
  rw [form₁_self (by fun_prop) hu]
  --> ⊢ 0 ≤ ((∫ (x : Space), gradSq u x) / 2 + ∫ (x : Space), -K x * u x ^ 2) + ww * (∫ (x : Space), G x * u x) ^ 2
  have d:∫ x,(gradSq (fun x=>cos (th x)) x/2+gradSq (fun x=>sin (th x)) x/2)*u x^2≤∫ x,ba x*(sin (th x)*u x)^2+hy x*(cos (th x)*u x)^2+ -K x*u x^2 := by
    refine integral_mono_ae (by unfold gradSq;fun_prop) (by fun_prop) (imb.mono fun x k=>?_)
    --> x : Space;  k : gradSq (fun x => cos (th x)) x / 2 + gradSq (fun x => sin (th x)) x / 2 ≤ im (rr 0 x)
    --> ⊢ (fun x => …) x ≤ (fun x => …) x
    exact (mul_le_mul_of_nonneg_right k (sq_nonneg _)).trans_eq (by simp only [K];/-> ⊢ im (rr 0 x) * u x ^ 2 = … + -(sin (th x) ^ 2 * ba x + cos (th x) ^ 2 * hy x - im (rr 0 x)) * u x ^ 2 -/ ring)
  rw [integral_add (by fun_prop) (by fun_prop),integral_add (by fun_prop) (by fun_prop)] at d
  --> d : … ≤ ((∫ (a : Space), ba a * (sin (th a) * u a) ^ 2) + ∫ (a : Space), hy a * (cos (th a) * u a) ^ 2) + ∫ (a : Space), -K a * u a ^ 2
  have e (x):ex 5.002 (pt (nX 0)) x*(cos (th x)*u x)=G x*u x := by unfold G;/-> ⊢ ex 5.002 (pt (nX 0)) x * (cos (th x) * u x) = cos (th x) * ex 5.002 (pt (nX 0)) x * u x -/ ring
  simp only [e] at b
  --> b : … ≤ … + ww * (∫ (x : Space), G x * u x) ^ 2
  linarith
end L
end
end

-- Module Bx
section
noncomputable section
namespace L
open QM Numerics Finset Real
def Q := ∀j<14,0<cl j 3 ∧ 0<cl j 4
def W (w:ℝ) (x:Space) := ∑ j∈range 14,cl j 3*softCoulomb (1/√(w+cl j 4)) ‖x-pt (cl j)‖-1/√(2*π*w)
def Good (x) := (∀a,0<rr a x)→∃w>0,rho≤ K x+VV x+W w x
lemma KV (x) : K x+VV x=ss (rr 0 x)*(ra 4 x+(5.002^2/8+mm (rr 0 x)))-(5.002^2/8+mm (rr 0 x))-im (rr 0 x)+∑ a∈range 4,(ss (rr 0 x)*(ra a x-zz a)+zz a-nZ a)/rr a x := by
  simp [K,VV,cos_sq',ba,hy,ss,th,sum_range_succ,zz,rr];ring
lemma rat (l e u t:ℕ→ℝ) (h:∀j∈range 12,0≤ l j∧l j≤ e j∧e j≤ u j) (p) (hp:p=(∑ j∈range 12,l j*t j)/(1+∑ j∈range 12,l j)) : p+(∑ j∈range 12,(u j-l j)*min (t j-p) 0)/(1+∑ j∈range 12,l j)≤ (∑ j∈range 12,e j*t j)/(1+∑ j∈range 12,e j) := by
  have a:=sum_nonneg fun j hj=>(h j hj).1
  --> a : 0 ≤ ∑ i ∈ range 12, l i
  have b:=sum_le_sum fun j hj=>(h j hj).2.1
  --> b : ∑ i ∈ range 12, l i ≤ ∑ i ∈ range 12, e i
  have c:∑ j∈range 12,(u j-l j)*min (t j-p) 0≤ 0 := sum_nonpos fun j hj=>mul_nonpos_of_nonneg_of_nonpos (by linarith [(h j hj).2.1,(h j hj).2.2]) (min_le_right _ _)
  have d:∑ j∈range 12,(u j-l j)*min (t j-p) 0≤ ∑ j∈range 12,(e j*t j-l j*t j-(e j-l j)*p) := sum_le_sum fun j hj=>by obtain ⟨_,v,w⟩:=h j hj;/-> j : ℕ;  hj : j ∈ range 12;  left✝ : 0 ≤ l j;  v : l j ≤ e j;  w : e j ≤ u j  ⊢ (u j - l j) * min (t j - p) 0 ≤ e j * t j - l j * t j - (e j - l j) * p -/ nlinarith [min_le_left (t j-p) 0,min_le_right (t j-p) 0]
  simp only [sum_sub_distrib,←sum_mul] at d
  --> d : … ≤ ∑ x ∈ range 12, e x * t x - ∑ x ∈ range 12, l x * t x - (∑ x ∈ range 12, e x - ∑ x ∈ range 12, l x) * p
  generalize ∑ j∈range 12,(u j-l j)*min (t j-p) 0=D at *
  --> D : ℝ;  c : D ≤ 0
  --> d : D ≤ ∑ x ∈ range 12, e x * t x - ∑ x ∈ range 12, l x * t x - (∑ x ∈ range 12, e x - ∑ x ∈ range 12, l x) * p
  --> ⊢ p + D / (1 + ∑ j ∈ range 12, l j) ≤ (∑ j ∈ range 12, e j * t j) / (1 + ∑ j ∈ range 12, e j)
  have z:0<1+∑ j∈range 12,l j := by linarith
  rw [eq_div_iff z.ne'] at hp
  --> hp : p * (1 + ∑ j ∈ range 12, l j) = ∑ j ∈ range 12, l j * t j
  rw [le_div_iff₀ (by linarith)]
  --> ⊢ (p + D / (1 + ∑ j ∈ range 12, l j)) * (1 + ∑ j ∈ range 12, e j) ≤ ∑ j ∈ range 12, e j * t j
  nlinarith [div_mul_cancel₀ D z.ne',div_nonpos_of_nonpos_of_nonneg c z.le]
lemma ssm {a b} (h:0≤ a) (l:a≤ b) : ss a≤ ss b := by
  have p:=pi_gt_d2
  --> p : 3.14 < π
  have:=min_le_right b 3.1094
  --> this : min b 3.1094 ≤ 3.1094
  have:=min_le_min_right 3.1094 l
  --> this : min a 3.1094 ≤ min b 3.1094
  have:0≤ min a 3.1094 := by positivity
  exact pow_le_pow_left₀ (sin_nonneg_of_nonneg_of_le_pi (by linarith) (by linarith)) (sin_le_sin_of_le_of_le_pi_div_two (by linarith) (by linarith) (by linarith)) 2
lemma sof {m a b:ℝ} (h:0≤ m) (p:0≤ a) (l:a≤ b) : softCoulomb m b≤ softCoulomb m a := by
  refine mul_le_mul_of_nonneg_left (intervalIntegral.integral_mono h (Continuous.intervalIntegrable (by fun_prop) _ _) (Continuous.intervalIntegrable (by fun_prop) _ _) fun t=>exp_le_exp.2 ?_) (by positivity)
  nlinarith [pow_le_pow_left₀ p l 2,sq_nonneg t]
lemma nrm (p q:Space) : ‖p-q‖=√((p 0-q 0)^2+(p 1-q 1)^2+(p 2-q 2)^2) := by simp [EuclideanSpace.norm_eq,Fin.sum_univ_three]
lemma eem (h:P) {j a b} (hj:j∈range 12) (l:a≤ b) : ee j b≤ ee j a := by
  obtain ⟨u,v⟩:=h j (mem_range.1 hj)
  --> u : 0 < pa j;  v : 0 < pc j
  exact mul_le_mul_of_nonneg_left (exp_le_exp.2 (by nlinarith)) v.le
lemma ee0 (h:P) {j a} (hj:j∈range 12) : 0≤ ee j a := mul_nonneg (h j (mem_range.1 hj)).2.le (exp_pos _).le
lemma ball (h:P) (q:Q) {x y z d:ℝ} {p:Space} (hd:‖p-!₂[x,y,z]‖<d) : rho<low x y z d → Good p := by
  have D (f:ℕ→ℝ) : √((x-f 0)^2+(y-f 1)^2+(z-f 2)^2)-d≤ ‖p-pt f‖ ∧ ‖p-pt f‖<√((x-f 0)^2+(y-f 1)^2+(z-f 2)^2)+d := by
    have e:‖!₂[x,y,z]-pt f‖=√((x-f 0)^2+(y-f 1)^2+(z-f 2)^2) := nrm _ _
    have:=abs_norm_sub_norm_le (p-pt f) (!₂[x,y,z]-pt f)
    --> this : |‖p - pt f‖ - ‖!₂[x, y, z] - pt f‖| ≤ ‖p - pt f - (!₂[x, y, z] - pt f)‖
    rw [sub_sub_sub_cancel_right,e,abs_le] at this
    --> this : -‖p - !₂[x, y, z]‖ ≤ ‖p - pt f‖ - √((x - f 0) ^ 2 + (y - f 1) ^ 2 + (z - f 2) ^ 2) ∧ ‖p - pt f‖ - √((x - f 0) ^ 2 + (y - f 1) ^ 2 + (z - f 2) ^ 2) ≤ ‖p - !₂[x, y, z]‖
    constructor <;> linarith [this.1,this.2]
  intro H hp
  --> H : rho < low x y z d;  hp : ∀ (a : ℕ), 0 < rr a p  ⊢ ∃ w > 0, rho ≤ K p + VV p + W w p
  revert H
  --> ⊢ rho < low x y z d → ∃ w > 0, rho ≤ K p + VV p + W w p
  unfold low
  extract_lets -underBinder r el ed ph rt sl sh M n w m
  --> r el ed : ℕ → ℝ;  ph : ℝ;  rt : ℕ → ℝ;  sl sh : ℝ;  M : ℝ → ℝ;  n : ℕ → ℝ;  w m : ℝ
  --> ⊢ (rho < if (0 < n 0 ∨ d < r 0) ∧ (0 < n 1 ∨ d < r 1) ∧ (0 < n 2 ∨ d < r 2) ∧ (0 < n 3 ∨ d < r 3) then (M (rt 4 + m) - m - im (r 0 - d) + ∑ a ∈ range 4, if 0 < n a then n a / (r a + d) else n a / (r a - d)) + (∑ j ∈ range 14, cw w j (√((x - cl j 0) ^ 2 + (y - cl j 1) ^ 2 + (z - cl j 2) ^ 2) + d) - 1 / √(2 * π * w)) else rho - 1) → ∃ w > 0, rho ≤ K p + VV p + W w p
  have R (a):r a-d≤ rr a p∧rr a p<r a+d := D (nX a)
  have T (a):rt a≤ ra a p := rat el (fun j=>ee j (rr (j/3) p)) (fun j=>ee j (r (j/3)-d)) (ta a) (fun j hj=>⟨ee0 h hj,eem h hj (R _).2.le,eem h hj (R _).1⟩) _ rfl
  have s0:0≤ ss (rr 0 p) := sq_nonneg _
  have s1:ss (rr 0 p)≤ 1 := sin_sq_le_one _
  have MM (v u) (l:v≤ u):M v≤ ss (rr 0 p)*u := by
    refine le_trans ?_ (mul_le_mul_of_nonneg_left l s0)
    --> ⊢ M v ≤ ss (rr 0 p) * v
    rcases le_total 0 v with k|k
    --> k : 0 ≤ v
    · exact min_le_of_left_le (mul_le_mul_of_nonneg_right (ssm (le_max_left _ _) (max_le (hp 0).le (R 0).1)) k)
    --> k : v ≤ 0
    · exact min_le_of_right_le (mul_le_mul_of_nonpos_right (ssm (hp 0).le (R 0).2.le) k)
  have w0:0<w := lt_max_of_lt_left (by norm_num)
  split
  swap
  --> h✝ : ¬((0 < n 0 ∨ d < r 0) ∧ (0 < n 1 ∨ d < r 1) ∧ (0 < n 2 ∨ d < r 2) ∧ (0 < n 3 ∨ d < r 3))
  --> ⊢ rho < rho - 1 → ∃ w > 0, rho ≤ K p + VV p + W w p
  · intro k;/-> k : rho < rho - 1 -/ linarith only [k]
  --> h✝ : (0 < n 0 ∨ d < r 0) ∧ (0 < n 1 ∨ d < r 1) ∧ (0 < n 2 ∨ d < r 2) ∧ (0 < n 3 ∨ d < r 3)
  --> ⊢ rho < … → ∃ w > 0, rho ≤ K p + VV p + W w p
  rename_i ok
  --> ok : (0 < n 0 ∨ d < r 0) ∧ (0 < n 1 ∨ d < r 1) ∧ (0 < n 2 ∨ d < r 2) ∧ (0 < n 3 ∨ d < r 3)
  intro H
  --> H : rho < (M (rt 4 + m) - m - im (r 0 - d) + ∑ a ∈ range 4, if 0 < n a then n a / (r a + d) else n a / (r a - d)) + (∑ j ∈ range 14, cw w j (√((x - cl j 0) ^ 2 + (y - cl j 1) ^ 2 + (z - cl j 2) ^ 2) + d) - 1 / √(2 * π * w))
  refine ⟨w,w0,H.le.trans ?_⟩
  --> ⊢ (M (rt 4 + m) - m - im (r 0 - d) + ∑ a ∈ range 4, if 0 < n a then n a / (r a + d) else n a / (r a - d)) + (∑ j ∈ range 14, cw w j (√((x - cl j 0) ^ 2 + (y - cl j 1) ^ 2 + (z - cl j 2) ^ 2) + d) - 1 / √(2 * π * w)) ≤ K p + VV p + W w p
  rw [KV]
  --> ⊢ … ≤ ss (rr 0 p) * (ra 4 p + (5.002 ^ 2 / 8 + mm (rr 0 p))) - (5.002 ^ 2 / 8 + mm (rr 0 p)) - im (rr 0 p) + ∑ a ∈ range 4, (ss (rr 0 p) * (ra a p - zz a) + zz a - nZ a) / rr a p + W w p
  refine add_le_add (add_le_add (sub_le_sub ?_ ?_) (sum_le_sum fun a ha=>?_)) (sub_le_sub_right (sum_le_sum fun j hj=>?_) _)
  --> ⊢ M (rt 4 + m) - m ≤ ss (rr 0 p) * (ra 4 p + (5.002 ^ 2 / 8 + mm (rr 0 p))) - (5.002 ^ 2 / 8 + mm (rr 0 p))
  · have a:=MM (rt 4+m) (ra 4 p+m) (by linarith only [T 4])
    --> a : M (rt 4 + m) ≤ ss (rr 0 p) * (ra 4 p + m)
    have b:5.002^2/8+mm (rr 0 p)≤ m := by
      have:=exp_le_exp.2 (show -1.644*rr 0 p≤  -1.644*(r 0-d) by linarith only [(R 0).1])
      --> this : rexp (-1.644 * rr 0 p) ≤ rexp (-1.644 * (r 0 - d))
      unfold m mm;/-> ⊢ 5.002 ^ 2 / 8 + 1.681 * rexp (-1.644 * rr 0 p) ≤ 5.002 ^ 2 / 8 + 1.681 * rexp (-1.644 * (r 0 - d)) -/ linarith only [this]
    nlinarith only [a,b,s1]
  --> ⊢ im (rr 0 p) ≤ im (r 0 - d)
  · have:=(R 0).1
    --> this : r 0 - d ≤ rr 0 p
    unfold im;/-> ⊢ 0.5008 ^ 2 / 2 * min 1 (max 0 (1 + 1000 * (3.1094 - rr 0 p))) ≤ 0.5008 ^ 2 / 2 * min 1 (max 0 (1 + 1000 * (3.1094 - (r 0 - d)))) -/ gcongr
  --> a : ℕ;  ha : a ∈ range 4  ⊢ (if 0 < n a then n a / (r a + d) else n a / (r a - d)) ≤ …
  · have N:n a≤ ss (rr 0 p)*(ra a p-zz a)+zz a-nZ a := by
      have:=MM _ _ (sub_le_sub_right (T a) (zz a))
      --> this : M (rt a - zz a) ≤ ss (rr 0 p) * (ra a p - zz a)
      simp only [n];/-> ⊢ M (rt a - zz a) + zz a - nZ a ≤ ss (rr 0 p) * (ra a p - zz a) + zz a - nZ a -/ linarith only [this]
    refine le_trans ?_ (div_le_div_of_nonneg_right N (hp a).le)
    --> ⊢ (if 0 < n a then n a / (r a + d) else n a / (r a - d)) ≤ n a / rr a p
    split_ifs with k
    --> k : 0 < n a  ⊢ n a / (r a + d) ≤ n a / rr a p
    · exact div_le_div_of_nonneg_left k.le (hp a) (R a).2.le
    --> k : ¬0 < n a  ⊢ n a / (r a - d) ≤ n a / rr a p
    · have o:0<n a∨d<r a := by
        have:=mem_range.1 ha
        --> this : a < 4
        interval_cases a
        --> ha : 0 ∈ range 4;  N : n 0 ≤ ss (rr 0 p) * (ra 0 p - zz 0) + zz 0 - nZ 0;  k : ¬0 < n 0;  this : 0 < 4
        --> ⊢ 0 < n 0 ∨ d < r 0
        exacts [ok.1,ok.2.1,ok.2.2.1,ok.2.2.2]
      rw [div_le_div_iff₀ (sub_pos.2 (o.resolve_left k)) (hp a)]
      --> ⊢ n a * rr a p ≤ n a * (r a - d)
      exact mul_le_mul_of_nonpos_left (R a).1 (not_lt.1 k)
  --> j : ℕ;  hj : j ∈ range 14  ⊢ … ≤ cl j 3 * softCoulomb (1 / √(w + cl j 4)) ‖p - pt (cl j)‖
  · have k:=(D (cl j)).2
    --> k : ‖p - pt (cl j)‖ < √((x - cl j 0) ^ 2 + (y - cl j 1) ^ 2 + (z - cl j 2) ^ 2) + d
    rw [cw,←softCoulomb_eq_erf _ ((norm_nonneg _).trans_lt k).ne']
    --> ⊢ cl j 3 * softCoulomb (1 / √(w + cl j 4)) … ≤ …
    exact mul_le_mul_of_nonneg_left (sof (by positivity) (norm_nonneg _) k.le) (q j (mem_range.1 hj)).1.le
lemma half {p x a:ℝ} (h:|p-x|≤ a) : |p-(x-a/2)|≤ a/2∨|p-(x+a/2)|≤ a/2 := by
  simp only [abs_le] at *
  rcases le_total p x with k|k
  · left;constructor <;> linarith [h.1]
  · right;constructor <;> linarith [h.2]
lemma tre (h:P) (q:Q) (p:Space) (n) : ∀x y z a b c,tree n x y z a b c=0→|p 0-x|≤ a→|p 1-y|≤ b→|p 2-z|≤ c→Good p := by
  induction n with
  --> ⊢ ∀ (x y z a b c : ℝ), tree 0 x y z a b c = 0 → …
  | zero => intro x y z a b c H;rw [tree] at H;/-> x y z a b c : ℝ;  H : (if 0 = 0 then 1 else if a < 3 ∧ rho < low x y z (√(a ^ 2 + b ^ 2 + c ^ 2) + 1e-10) then 0 else if 0 % 3 = 0 then tree (0 - 1) (x - a / 2) y z (a / 2) b c + tree (0 - 1) (x + a / 2) y z (a / 2) b c else if 0 % 3 = 1 then tree (0 - 1) x (y - b / 2) z a (b / 2) c + tree (0 - 1) x (y + b / 2) z a (b / 2) c else tree (0 - 1) x y (z - c / 2) a b (c / 2) + tree (0 - 1) x y (z + c / 2) a b (c / 2)) = 0 -/ simp at H
  | succ n I =>
    --> I : ∀ (x y z a b c : ℝ), tree n x y z a b c = 0 → |p.ofLp 0 - x| ≤ a → |p.ofLp 1 - y| ≤ b → |p.ofLp 2 - z| ≤ c → Good p
    --> ⊢ ∀ (x y z a b c : ℝ), tree (n + 1) x y z a b c = 0 → …
    intro x y z a b c H A B C
    --> x y z a b c : ℝ;  H : tree (n + 1) x y z a b c = 0;  A : |p.ofLp 0 - x| ≤ a;  B : |p.ofLp 1 - y| ≤ b
    --> C : |p.ofLp 2 - z| ≤ c
    rw [tree,if_neg (by omega)] at H
    --> H : (if a < 3 ∧ rho < low x y z (√(a ^ 2 + b ^ 2 + c ^ 2) + 1e-10) then 0 else if (n + 1) % 3 = 0 then tree (n + 1 - 1) (x - a / 2) y z (a / 2) b c + tree (n + 1 - 1) (x + a / 2) y z (a / 2) b c else if (n + 1) % 3 = 1 then tree (n + 1 - 1) x (y - b / 2) z a (b / 2) c + tree (n + 1 - 1) x (y + b / 2) z a (b / 2) c else tree (n + 1 - 1) x y (z - c / 2) a b (c / 2) + tree (n + 1 - 1) x y (z + c / 2) a b (c / 2)) = 0
    split_ifs at H with k
    --> k : a < 3 ∧ rho < low x y z (√(a ^ 2 + b ^ 2 + c ^ 2) + 1e-10);  H : 0 = 0
    · refine ball h q (lt_add_of_le_of_pos ?_ (by norm_num)) k.2
      --> ⊢ ‖p - !₂[x, y, z]‖ ≤ √(a ^ 2 + b ^ 2 + c ^ 2)
      rw [nrm]
      --> ⊢ √((p.ofLp 0 - !₂[x, y, z].ofLp 0) ^ 2 + (p.ofLp 1 - !₂[x, y, z].ofLp 1) ^ 2 + (p.ofLp 2 - !₂[x, y, z].ofLp 2) ^ 2) ≤ √(a ^ 2 + b ^ 2 + c ^ 2)
      have f {u v:ℝ} (l:|u|≤ v):u^2≤ v^2 := sq_le_sq.2 (l.trans (le_abs_self _))
      exact sqrt_le_sqrt (add_le_add (add_le_add (f A) (f B)) (f C))
    --> k : ¬(a < 3 ∧ rho < low x y z (√(a ^ 2 + b ^ 2 + c ^ 2) + 1e-10));  h✝ : (n + 1) % 3 = 0
    --> H : tree (n + 1 - 1) (x - a / 2) y z (a / 2) b c + tree (n + 1 - 1) (x + a / 2) y z (a / 2) b c = 0
    all_goals
      have u:=I _ _ _ _ _ _ (Nat.add_eq_zero_iff.1 H).1
      have v:=I _ _ _ _ _ _ (Nat.add_eq_zero_iff.1 H).2
    --> u : |p.ofLp 0 - (x - a / 2)| ≤ a / 2 → |p.ofLp 1 - y| ≤ b → |p.ofLp 2 - z| ≤ c → Good p
    --> v : |p.ofLp 0 - (x + a / 2)| ≤ a / 2 → |p.ofLp 1 - y| ≤ b → |p.ofLp 2 - z| ≤ c → Good p
    · exact (half A).elim (u · B C) (v · B C)
    --> h✝¹ : ¬(n + 1) % 3 = 0;  h✝ : (n + 1) % 3 = 1
    --> H : tree (n + 1 - 1) x (y - b / 2) z a (b / 2) c + tree (n + 1 - 1) x (y + b / 2) z a (b / 2) c = 0
    --> u : |p.ofLp 0 - x| ≤ a → |p.ofLp 1 - (y - b / 2)| ≤ b / 2 → |p.ofLp 2 - z| ≤ c → Good p
    --> v : |p.ofLp 0 - x| ≤ a → |p.ofLp 1 - (y + b / 2)| ≤ b / 2 → |p.ofLp 2 - z| ≤ c → Good p
    · exact (half B).elim (u A · C) (v A · C)
    --> h✝¹ : ¬(n + 1) % 3 = 0;  h✝ : ¬(n + 1) % 3 = 1
    --> H : tree (n + 1 - 1) x y (z - c / 2) a b (c / 2) + tree (n + 1 - 1) x y (z + c / 2) a b (c / 2) = 0
    --> u : |p.ofLp 0 - x| ≤ a → |p.ofLp 1 - y| ≤ b → |p.ofLp 2 - (z - c / 2)| ≤ c / 2 → Good p
    --> v : |p.ofLp 0 - x| ≤ a → |p.ofLp 1 - y| ≤ b → |p.ofLp 2 - (z + c / 2)| ≤ c / 2 → Good p
    · exact (half C).elim (u A B) (v A B)
lemma far (h:P) (q:Q) (s:0.99<ss 30) (m:mm 30<0.01) (e: -0.01<∑ j∈range 12,ee j 30*ta 4 j) (p) (R:∀a<4,30≤ rr a p) : Good p := by
  intro hp
  --> hp : ∀ (a : ℕ), 0 < rr a p  ⊢ ∃ w > 0, rho ≤ K p + VV p + W w p
  refine ⟨100,by norm_num,?_⟩
  --> ⊢ rho ≤ K p + VV p + W 100 p
  have r:=R 0 (by norm_num)
  --> r : 30 ≤ rr 0 p
  have s0:=s.le.trans (ssm (by norm_num) r)
  --> s0 : 0.99 ≤ ss (rr 0 p)
  have s1:ss (rr 0 p)≤ 1 := sin_sq_le_one _
  have S:=S0 h p
  --> S : 0 ≤ L.S p
  have i0:0≤ ip p := by unfold ip;/-> ⊢ 0 ≤ (1 + L.S p)⁻¹ -/ positivity
  have i1:ip p≤ 1 := inv_le_one_of_one_le₀ (by linarith)
  have a: -0.01≤ ra 4 p := by
    have:=e.le.trans (sum_le_sum fun j hj=>mul_le_mul_of_nonpos_right (eem h hj (R (j/3) (by have:=mem_range.1 hj;omega))) (show ta 4 j≤ 0 by simp [ta];/-> ⊢ 0 ≤ pa j ^ 2 / 2 -/ positivity))
    --> this : -1e-2 ≤ ∑ i ∈ range 12, ee i (rr (i / 3) p) * ta 4 i
    unfold ra;/-> ⊢ -1e-2 ≤ (∑ j ∈ range 12, ee j (rr (j / 3) p) * ta 4 j) * ip p -/ nlinarith only [this,i0,i1]
  have b:mm (rr 0 p)≤ 0.01 := le_trans (mul_le_mul_of_nonneg_left (exp_le_exp.2 (by linarith)) (by norm_num)) m.le
  have c:im (rr 0 p)=0 := by rw [im,max_eq_left (by linarith)];/-> ⊢ 0.5008 ^ 2 / 2 * min 1 0 = 0 -/ simp
  have d:∑ a∈range 4,(-0.2:ℝ)≤ ∑ a∈range 4,(ss (rr 0 p)*(ra a p-zz a)+zz a-nZ a)/rr a p := sum_le_sum fun a ha=>by
    --> a : ℕ;  ha : a ∈ range 4  ⊢ -0.2 ≤ (ss (rr 0 p) * (ra a p - zz a) + zz a - nZ a) / rr a p
    rw [mem_range] at ha
    --> ha : a < 4
    have u:0≤ ra a p := mul_nonneg (sum_nonneg fun j hj=>mul_nonneg (ee0 h hj) (by rw [ta,if_neg ha.ne];split;exacts [(h j (mem_range.1 hj)).1.le,le_rfl])) i0
    have v:0≤ zz a := by unfold zz;/-> ⊢ 0 ≤ if a = 0 then 5.002 else 0 -/ split <;> norm_num
    have w:nZ a≤ 5 := by unfold nZ;/-> ⊢ (if a = 0 then 5 else if a = 1 then 1 else 2) ≤ 5 -/ split_ifs <;> norm_num
    rw [le_div_iff₀ (hp a)];/-> ⊢ -0.2 * rr a p ≤ ss (rr 0 p) * (ra a p - zz a) + zz a - nZ a -/ nlinarith only [u,v,w,s0,s1,R a ha]
  have w:0-1/10≤ W 100 p := sub_le_sub (sum_nonneg fun j hj=>mul_nonneg (q j (mem_range.1 hj)).1.le (softCoulomb_nonneg (by positivity) _)) (one_div_le_one_div_of_le (by norm_num) (le_sqrt_of_sq_le (by linarith [pi_gt_three])))
  rw [sum_const,card_range,nsmul_eq_mul] at d
  --> d : ↑4 * -0.2 ≤ ∑ a ∈ range 4, (ss (rr 0 p) * (ra a p - zz a) + zz a - nZ a) / rr a p
  push_cast at d
  --> d : 4 * -0.2 ≤ ∑ a ∈ range 4, (ss (rr 0 p) * (ra a p - zz a) + zz a - nZ a) / rr a p
  rw [KV,rho];/-> ⊢ -1.489 ≤ ss (rr 0 p) * (ra 4 p + (5.002 ^ 2 / 8 + mm (rr 0 p))) - (5.002 ^ 2 / 8 + mm (rr 0 p)) - im (rr 0 p) + ∑ a ∈ range 4, (ss (rr 0 p) * (ra a p - zz a) + zz a - nZ a) / rr a p + W 100 p -/ nlinarith only [a,b,c,d,w,s0,s1]
lemma lower (h:P) (q:Q) (g:∀p,Good p) : enn+9*rho-2*8.1552-(∑ a∈range 14,∑ b∈range 14,cl a 3*softCoulomb (1/√(cl a 4+cl b 4)) ‖pt (cl a)-pt (cl b)‖*cl b 3)/2≤ quantity := by
  generalize hD:(∑ a∈range 14,∑ b∈range 14,cl a 3*softCoulomb (1/√(cl a 4+cl b 4)) ‖pt (cl a)-pt (cl b)‖*cl b 3)/2=D
  --> D : ℝ
  --> hD : (∑ a ∈ range 14, ∑ b ∈ range 14, cl a 3 * softCoulomb (1 / √(cl a 4 + cl b 4)) ‖pt (cl a) - pt (cl b)‖ * cl b 3) / 2 = D
  --> ⊢ enn + 9 * rho - 2 * 8.1552 - D ≤ quantity
  have R:=regular_molecule 9 5 nuclei
  --> R : Regular (molecule 9 5 nuclei)
  refine R.le_groundEnergy_iff_states.2 fun u ⟨a,b,p,n⟩=>?_
  --> u : (Fin 9 → Space) → ℝ;  x✝ : (molecule 9 5 nuclei).IsState u;  a : ContDiff ℝ (↑⊤) u
  --> b : HasCompactSupport u;  p : (molecule 9 5 nuclei).Allowed u;  n : ∫ (x : Fin 9 → Space), u x ^ 2 = 1
  --> ⊢ enn + 9 * rho - 2 * 8.1552 - D ≤ (molecule 9 5 nuclei).energy u
  have t:Test u:=⟨a,b⟩
  have k:Weight fun x=> -K x := by have:=wK h;/-> this : Weight K -/ fun_prop
  have f (s):=filling_squares (t:=range 1) (w:=fun _=>ww) (f:=fun _=>G) (e:=0) s (by norm_num:5≤ 9) p t k (fun _ _=>tG.rapid) (fun _ _=>ww0) (fun v hv=>by simpa using kin h hv.trial)
  --> f : ∀ (s : ℕ), (↑(spinCount 9 5 s) * 0 - ∑ a ∈ range 1, ww * ∫ (y : Space), G y ^ 2) * ∫ (x : Config 9), u x ^ 2 ≤ ∑ i with spin 5 i = s, ((∫ (x : Config 9), gradSqOf i u x) / 2 + ∫ (x : Config 9), -K (x i) * u x ^ 2)
  have F:=add_spins (f 0) (f 1)
  --> F : ((↑(spinCount 9 5 0) * 0 - ∑ a ∈ range 1, ww * ∫ (y : Space), G y ^ 2) * ∫ (x : Config 9), u x ^ 2) + (↑(spinCount 9 5 1) * 0 - ∑ a ∈ range 1, ww * ∫ (y : Space), G y ^ 2) * ∫ (x : Config 9), u x ^ 2 ≤ ∑ i, ((∫ (x : Config 9), gradSqOf i u x) / 2 + ∫ (x : Config 9), -K (x i) * u x ^ 2)
  simp only [n,sum_range_one,mul_zero,sum_add_distrib] at F
  --> F : (0 - ww * ∫ (y : Space), G y ^ 2) * 1 + (0 - ww * ∫ (y : Space), G y ^ 2) * 1 ≤ ∑ x, (∫ (x_1 : Config 9), gradSqOf x u x_1) / 2 + ∑ x, ∫ (x_1 : Config 9), -K (x_1 x) * u x_1 ^ 2
  have I (i:Fin 9):Integrable fun x:Config 9=> -K (x i)*u x^2 := by have:=wK h;fun_prop
  have w:=R.weight
  --> w : Weight (molecule 9 5 nuclei).potential
  have J:∫ x,(enn+9*rho-D)*u x^2+∑ i,-K (x i)*u x^2≤ ∫ x,(molecule 9 5 nuclei).potential x*u x^2 := by
    refine integral_mono_ae (Integrable.add (by fun_prop) (integrable_finsetSum _ fun i _=>I i)) (by fun_prop) ?_
    --> ⊢ (fun x => …) ≤ᵐ[volume] fun x => …
    have z:∀ᵐ y,∀a,0<rr a y := ae_all_iff.2 fun a=>(volume.ae_ne (pt (nX a))).mono fun y k=>norm_pos_iff.2 (sub_ne_zero.2 k)
    filter_upwards [ae_all_iff.2 fun i:Fin 9=>ae_particle z i,ae_distinct (N:=9)] with x hx ne
    --> x : Fin 9 → Space;  hx : ∀ (i : Fin 9) (a : ℕ), 0 < rr a (x i)
    --> ne : ∀ (i j : Fin 9), i ≠ j → x i ≠ x j
    --> ⊢ (enn + 9 * rho - D) * u x ^ 2 + ∑ i, -K (x i) * u x ^ 2 ≤ (molecule 9 5 nuclei).potential x * u x ^ 2
    choose v v0 hv using fun i=>g (x i) (hx i)
    --> v : Fin 9 → ℝ;  v0 : ∀ (i : Fin 9), v i > 0
    --> hv : ∀ (i : Fin 9), rho ≤ K (x i) + VV (x i) + W (v i) (x i)
    have o:=onsager_clouds x v0 (range 14) (cl · 3) (fun j=>pt (cl j)) (v:=(cl · 4)) fun j hj=>(q j (mem_range.1 hj)).2
    --> o : ∑ i, (∑ a ∈ range 14, cl a 3 * softCoulomb (1 / √(v i + cl a 4)) ‖x i - pt (cl a)‖ - 1 / √(2 * π * v i)) - (∑ a ∈ range 14, ∑ b ∈ range 14, cl a 3 * softCoulomb (1 / √(cl a 4 + cl b 4)) ‖pt (cl a) - pt (cl b)‖ * cl b 3) / 2 ≤ ∑ i, ∑ j < i, softCoulomb (1 / √(v i + v j)) ‖x i - x j‖
    have o:=o.trans (sum_le_sum fun i _=>sum_le_sum fun j hj=>softCoulomb_le _ (norm_pos_iff.2 (sub_ne_zero.2 (ne i j (mem_Iio.1 hj).ne'))))
    --> o : … ≤ ∑ i, ∑ i_1 < i, 1 / ‖x i - x i_1‖
    rw [hD] at o
    --> o : … - D ≤ ∑ i, ∑ i_1 < i, 1 / ‖x i - x i_1‖
    change ∑ i,W (v i) (x i)-D≤ _ at o
    --> o : ∑ i, W (v i) (x i) - D ≤ ∑ i, ∑ i_1 < i, 1 / ‖x i - x i_1‖
    have s:=sum_le_sum (s:=univ) fun i _=>hv i
    --> s : ∑ i, rho ≤ ∑ i, (K (x i) + VV (x i) + W (v i) (x i))
    simp only [sum_add_distrib,sum_const,card_univ,Fintype.card_fin,nsmul_eq_mul,Nat.cast_ofNat] at s
    --> s : 9 * rho ≤ ∑ x_1, K (x x_1) + ∑ x_1, VV (x x_1) + ∑ x_1, W (v x_1) (x x_1)
    have e:(molecule 9 5 nuclei).potential x=∑ i,(∑ j∈Iio i,1/‖x i-x j‖+VV (x i))+enn := by
      simp only [molecule,coulomb,nuc,sum_nucleiOf,nuclearRepulsion_nucleiOf];/-> ⊢ ∑ x_1, (∑ j < x_1, 1 / ‖x x_1 - x j‖ - ∑ x_2 ∈ range 4, nZ x_2 / ‖x x_1 - !₂[nX x_2 0, nX x_2 1, nX x_2 2]‖) + ∑ a ∈ range 4, ∑ b ∈ range a, nZ a * nZ b / √(∑ k ∈ range 3, (nX a k - nX b k) ^ 2) = … -/ rfl
    rw [←sum_mul,←add_mul,e,sum_add_distrib,sum_neg_distrib]
    --> ⊢ (enn + 9 * rho - D + -∑ x_1, K (x x_1)) * u x ^ 2 ≤ (∑ x_1, ∑ j < x_1, 1 / ‖x x_1 - x j‖ + ∑ x_1, VV (x x_1) + enn) * u x ^ 2
    exact mul_le_mul_of_nonneg_right (by linarith only [o,s]) (sq_nonneg _)
  rw [integral_add (by fun_prop) (integrable_finsetSum _ fun i _=>I i),integral_finsetSum _ fun i _=>I i,integral_const_mul,n] at J
  --> J : (enn + 9 * rho - D) * 1 + ∑ i, ∫ (a : Config 9), -K (a i) * u a ^ 2 ≤ …
  rw [energy_eq w t.trial]
  --> ⊢ enn + 9 * rho - 2 * 8.1552 - D ≤ ∑ i, (∫ (x : Config 9), gradSqOf i u x) / (2 * (molecule 9 5 nuclei).mass i) + ∫ (x : Fin 9 → Space), (molecule 9 5 nuclei).potential x * u x ^ 2
  simp only [show ∀i,(molecule 9 5 nuclei).mass i=1 from fun _=>rfl,mul_one]
  --> ⊢ enn + 9 * rho - 2 * 8.1552 - D ≤ ∑ x, (∫ (x_1 : Config 9), gradSqOf x u x_1) / 2 + …
  linarith [nG]
end L
end
end

-- Module Main
def Main.Facts : Prop :=
  (∀ «j» : ℕ, «j» < (12 : ℕ) → (((0 : ℝ) < (Numerics.«pa» «j»)) ∧ ((0 : ℝ) < (Numerics.«pc» «j»)))) ∧
  (∀ «j» : ℕ, «j» < (14 : ℕ) → (((0 : ℝ) < (Numerics.«cl» «j» (3 : ℕ))) ∧ ((0 : ℝ) < (Numerics.«cl» «j» (4 : ℕ))))) ∧
  ((0.99 : ℝ) < (Numerics.«ss» (30 : ℝ))) ∧
  … (the rest restates the numerics in Lean)
theorem Facts.Up (h : _root_.Facts) : Up.Facts :=
  ⟨h.1, h.2.1, h.2.2.1, h.2.2.2.1, trivial⟩
theorem Facts.Main (h : _root_.Facts) : Main.Facts := …  -- left out, as it's much like another proof
section
open L Numerics in
lemma fin (H:Main.Facts) : Claim (-38.0338) := by
  obtain ⟨h,q,s,m,e,E,T,-⟩:=H
  --> h : ∀ j < 12, 0 < pa j ∧ 0 < pc j;  q : ∀ j < 14, 0 < cl j 3 ∧ 0 < cl j 4;  s : 0.99 < ss 30
  --> m : mm 30 < 1e-2;  e : -1e-2 < ∑ j ∈ Finset.range 12, ee j 30 * ta 4 j
  --> E : -38.0338 < enn + 9 * rho - 2 * 8.1552 - (∑ a ∈ Finset.range 14, ∑ b ∈ Finset.range 14, cl a 3 * sc (1 / √(cl a 4 + cl b 4)) √((cl a 0 - cl b 0) ^ 2 + (cl a 1 - cl b 1) ^ 2 + (cl a 2 - cl b 2) ^ 2) * cl b 3) / 2
  --> T : ∀ i < 5184, ∀ k < 72, tree 60 (↑(i % 72) - 35.5) (↑(i / 72) - 35.5) (↑k - 35.5) 0.5 0.5 0.5 = 0
  refine le_trans (E.le.trans_eq ?_) (lower h q fun p=>?_)
  --> ⊢ enn + 9 * rho - 2 * 8.1552 - (∑ a ∈ Finset.range 14, ∑ b ∈ Finset.range 14, cl a 3 * sc (1 / √(cl a 4 + cl b 4)) √((cl a 0 - cl b 0) ^ 2 + (cl a 1 - cl b 1) ^ 2 + (cl a 2 - cl b 2) ^ 2) * cl b 3) / 2 = enn + 9 * rho - 2 * 8.1552 - (∑ a ∈ Finset.range 14, ∑ b ∈ Finset.range 14, cl a 3 * QM.softCoulomb (1 / √(cl a 4 + cl b 4)) ‖pt (cl a) - pt (cl b)‖ * cl b 3) / 2
  · simp only [QM.softCoulomb_eq_boys,nrm];/-> ⊢ … = enn + 9 * rho - 2 * 8.1552 - (∑ x ∈ Finset.range 14, ∑ x_1 ∈ Finset.range 14, cl x 3 * (2 * (1 / √(cl x 4 + cl x_1 4)) / √Real.pi * boys 0 ((1 / √(cl x 4 + cl x_1 4)) ^ 2 * √(((pt (cl x)).ofLp 0 - (pt (cl x_1)).ofLp 0) ^ 2 + ((pt (cl x)).ofLp 1 - (pt (cl x_1)).ofLp 1) ^ 2 + ((pt (cl x)).ofLp 2 - (pt (cl x_1)).ofLp 2) ^ 2) ^ 2)) * cl x_1 3) / 2 -/ rfl
  --> p : Space  ⊢ Good p
  by_cases c:∀k,|p k|<36
  --> c : ∀ (k : Fin 3), |p.ofLp k| < 36
  · have f (k):∃i:ℕ,i<72∧|p k-(i-35.5)|≤ 0.5 := by
      obtain ⟨a,b⟩:=abs_lt.1 (c k)
      --> a : -36 < p.ofLp k;  b : p.ofLp k < 36
      have z:0≤ p k+36 := by linarith
      refine ⟨⌊p k+36⌋₊,(Nat.floor_lt z).2 (by push_cast;linarith),abs_le.2 ⟨?_,?_⟩⟩ <;> linarith [Nat.floor_le z,Nat.lt_floor_add_one (p k+36)]
    obtain ⟨i,hi,A⟩:=f 0
    --> i : ℕ;  hi : i < 72;  A : |p.ofLp 0 - (↑i - 35.5)| ≤ 0.5
    obtain ⟨j,hj,B⟩:=f 1
    --> j : ℕ;  hj : j < 72;  B : |p.ofLp 1 - (↑j - 35.5)| ≤ 0.5
    obtain ⟨k,hk,C⟩:=f 2
    --> k : ℕ;  hk : k < 72;  C : |p.ofLp 2 - (↑k - 35.5)| ≤ 0.5
    have t:=T (i+72*j) (by omega) k hk
    --> t : tree 60 (↑((i + 72 * j) % 72) - 35.5) (↑((i + 72 * j) / 72) - 35.5) (↑k - 35.5) 0.5 0.5 0.5 = 0
    rw [show (i+72*j)%72=i by omega,show (i+72*j)/72=j by omega] at t
    --> t : tree 60 (↑i - 35.5) (↑j - 35.5) (↑k - 35.5) 0.5 0.5 0.5 = 0
    exact tre h q p _ _ _ _ _ _ _ t A B C
  --> c : ¬∀ (k : Fin 3), |p.ofLp k| < 36
  · obtain ⟨k,hk⟩:=not_forall.1 c
    --> k : Fin 3;  hk : ¬|p.ofLp k| < 36
    refine far h q s m e p fun a ha=>?_
    --> a : ℕ;  ha : a < 4  ⊢ 30 ≤ rr a p
    have u:|pt (nX a) k|≤ 6 := by rw [pt_ap,nX];/-> ⊢ |if a = 0 then if ↑k = 0 then 0.412 else if ↑k = 1 then -1.495 else 0 else if a = 1 then if ↑k = 0 then -1.817 else if ↑k = 1 then -2.013 else 0 else if ↑k = 0 then -61e-3 else if ↑k = 1 then 2.372 else if a = 2 then 2.634 else -2.634| ≤ 6 -/ split_ifs <;> norm_num [abs_le]
    have v:|p k-pt (nX a) k|≤ rr a p := PiLp.norm_apply_le (p-pt (nX a)) k
    linarith [abs_sub_abs_le_abs_sub (p k) (pt (nX a) k)]
theorem main : Facts → Claim (-38.0338) ∧ ¬Claim (-30.5418) :=
  fun h=>⟨fin h.Main,not_le.2 (upper h.Up)⟩
end
```
